# Speed of a reaction front in a stirred chain: bounds proved in Lean

## Problem

Each of the sites 0 to N is occupied or empty, and at first only site 0 is occupied. Each pair of neighbouring sites exchanges its contents at rate 24. Also, at rate 1 for each pair, if either site is occupied then both become occupied. Let T(N) be the expected time until site N is first occupied. The number is the speed of the front: the limit of N / T(N).

## Result

The exact value is between 9.03498331954245062537 and 9.03498331954245064537. The gap is 2.2e-18 of its size.

## The claim in Lean 4

```lean
import Mathlib

namespace Problem

noncomputable section

def spread (i : ℕ) (S : Finset ℕ) : Finset ℕ := if i ∈ S ∨ i + 1 ∈ S then S ∪ {i, i + 1} else S

/-- The probability that site `N` is empty now and after each of the next `k` events, if the occupied
sites are now `S`. Each event is an exchange or a spread at a uniformly chosen pair `i, i + 1`. -/
def notReached (N : ℕ) : (k : ℕ) → (S : Finset ℕ) → ℝ
  | 0, S => if N ∈ S then 0 else 1
  | k + 1, S =>
    if N ∈ S then 0 else
      (∑ i ∈ Finset.range N, (24 * notReached N k (S.image (Equiv.swap i (i + 1)))
        + notReached N k (spread i S))) / (25 * N)

/-- The expected number of events until site `N` is occupied, divided by their total rate. -/
def meanTime (N : ℕ) : ℝ := (∑' k, notReached N k {0}) / (25 * N)

end

end Problem

noncomputable def value : ℝ :=
  Filter.limsup (fun N : ℕ => (N : ℝ) / Problem.meanTime N) Filter.atTop

def Lower (b : ℝ) : Prop := b ≤ value

def Upper (b : ℝ) : Prop := value ≤ b
```

## Numerical facts for the lower bound

These assertions were checked in ball arithmetic. The proof assumes them, as the proposition `Facts` about exact real numbers, with their definitions in the namespace `Numerics`. A body of `...` stands for an array in the certificate.

```python
# The hypotheses of Front.Cert.abs_value_sub_le (Cert/Defs.lean). solver/pack.py makes the data.
# Letters are 0 (empty) and 1 (occupied), the state o is 0, and a name that ends in t is a transpose.
bits = 128

v = 9.03498331954245063537
err = 0.00000000000000001

def dims(i: Nat) -> Nat: ...

n = dims(0)  # The states of F.
m = dims(1)  # The states of P.
nl = min(n, dims(2))  # The columns of Lam that aren't zero.
factors = dims(3)
rows = dims(4)

# ---- Decoding. The proof doesn't look inside cell or vec. ----
# Row r is rowScale(r) times whole numbers in balanced base 256. Their digits number p are stored together.

def byte(i: Nat) -> Nat: ...
def length(i: Nat) -> Nat: ...
def planes(r: Nat) -> Nat: ...
def firstRow(block: Nat) -> Nat: ...
def rowScale(r: Nat) -> Real: ...
def colScale(block: Nat, j: Nat) -> Real: ...
def vecPart(which: Nat, p: Nat, i: Nat) -> Real: ...

@table(dims(5) * rows)
def offset(i: Nat) -> Nat:
    return 0 if i == 0 else offset(i - 1) + length(i - 1)

@table(dims(5), 256)
def digit(p: Nat, b: Nat) -> Real:
    return (real(b) - b // 128 * 256) * real(256) ** p

def width(block: Nat, i: Nat) -> Nat:
    return length(firstRow(block) + i)

def cell(block: Nat, i: Nat, j: Nat) -> Real:
    r = firstRow(block) + i
    whole = sum(digit(p, byte(offset(p * rows + r) + j) if j < length(p * rows + r) else 0) for p in range(planes(r)))
    return whole * rowScale(r) * colScale(block, j)

def vec(which: Nat, i: Nat) -> Real:
    return sum(vecPart(which, p, i) for p in range(4))

# ---- The corrector F ----

@table(2, n, n)
def FA(a: Nat, i: Nat, j: Nat) -> Real:
    return cell(0, a * n + i, j)

@table(2, n, n)
def FX(a: Nat, i: Nat, j: Nat) -> Real:
    return cell(1, a * n + i, j)

@table(n)
def Falpha(i: Nat) -> Real:
    return vec(0, i)

@table(n)
def sigma(i: Nat) -> Real:
    return vec(1, i)

def kappa(a: Nat) -> Real:
    return vec(2, a)

eps = show(vec(3, 0))

assert 0 < n and 0 < m
assert (all(FA(a, 0, j) == (real(1) if j == 0 else 0) for a in range(2) for j in range(n))
    and all(FA(1, i, 0) == (real(1) if i == 0 else 0) for i in range(n))
    and all(FX(a, 0, j) == 0 for a in range(2) for j in range(n))
    and all(FX(1, i, 0) == 0 for i in range(n))
    and all(0 < kappa(a) and kappa(a) <= 1 for a in range(2))
    and sigma(0) == 0 and 0 < eps)

@table(2, n, n)
def FAt(a: Nat, j: Nat, i: Nat) -> Real:
    return FA(a, i, j)

@table(2, n, n)
def FXt(a: Nat, j: Nat, i: Nat) -> Real:
    return FX(a, i, j)

@table(n, n)
def FE(i: Nat, j: Nat) -> Real:
    return FA(1, i, j) - FA(0, i, j)

@table(n, n)
def FEt(j: Nat, i: Nat) -> Real:
    return FE(i, j)

@table(2, n, n)
def FHt(a: Nat, j: Nat, i: Nat) -> Real:
    return sum(FE(i, k) * FAt(1, j, k) for k in range(n)) if a == 0 else sum(FA(1, i, k) * FEt(j, k) for k in range(n))

@table(2, 2, n, n)
def Rt(a: Nat, b: Nat, j: Nat, i: Nat) -> Real:
    return ((0 if a == b else 25 * FHt(a, j, i) - 24 * FHt(b, j, i))
        - sum(FX(a, i, k) * FAt(b, j, k) for k in range(n)) + sum(FA(a, i, k) * FXt(b, j, k) for k in range(n)))

@table(2, n)
def alphaA(a: Nat, j: Nat) -> Real:
    return sum(Falpha(k) * FAt(a, j, k) for k in range(n))

@table(2, n)
def Fr(b: Nat, j: Nat) -> Real:
    return (sum((24 * alphaA(0, k) + alphaA(1, k) - 25 * Falpha(k)) * FAt(b, j, k) for k in range(n))
        + sum(Falpha(k) * FXt(b, j, k) for k in range(n))
        + (0 if b == 1 else 24 * Falpha(j) + alphaA(1, j) - 25 * alphaA(0, j))
        + ((real(25) if b == 1 else 1) - v if j == 0 else 0))

# ---- The stationary law P ----

@table(2, m, m)
def PA(a: Nat, i: Nat, j: Nat) -> Real:
    return cell(2, a * m + i, j)

@table(2, m, m)
def PX(a: Nat, i: Nat, j: Nat) -> Real:
    return cell(3, a * m + i, j)

@table(m)
def Palpha(i: Nat) -> Real:
    return vec(4, i)

assert all(PA(a, 0, j) == 0 and PX(a, 0, j) == 0 for a in range(2) for j in range(m))

@table(2, m, m)
def PB(a: Nat, i: Nat, j: Nat) -> Real:
    return PA(a, i, j) + (real(1) if a == 1 and i == 0 and j == 0 else 0)

@table(2, m, m)
def PBt(a: Nat, j: Nat, i: Nat) -> Real:
    return PB(a, i, j)

@table(2, m, m)
def PXt(a: Nat, j: Nat, i: Nat) -> Real:
    return PX(a, i, j)

@table(2, m, m)
def BB(a: Nat, i: Nat, j: Nat) -> Real:
    return sum(PB(a, i, k) * PBt(1 - a, j, k) for k in range(m))

def PS(a: Nat, b: Nat, i: Nat, j: Nat) -> Real:
    return (((BB(0, i, j) + BB(1, i, j) if a == 1 else 0) if a == b else 24 * BB(b, i, j) - 25 * BB(a, i, j))
        - sum(PX(a, i, k) * PBt(b, j, k) for k in range(m)) + sum(PB(a, i, k) * PXt(b, j, k) for k in range(m)))

@table(m)
def alphaB(j: Nat) -> Real:
    return sum(Palpha(k) * PBt(0, j, k) for k in range(m))

@table(2, m)
def Ps(b: Nat, j: Nat) -> Real:
    return (sum((24 * alphaB(k) - 25 * Palpha(k)) * PBt(b, j, k) for k in range(m))
        + sum(Palpha(k) * PXt(b, j, k) for k in range(m))
        + (Palpha(j) + alphaB(j) if b == 1 else 24 * Palpha(j) - 25 * alphaB(j)))

# ---- The Gramians of P, on the left (s = 0) and on the right (s = 1) ----
# No letter leads to state 0, and only one to each other state, whose Gramian is M K (M K)^T with K lower triangular.

def states(s: Nat) -> Nat: ...
def after(s: Nat, q: Nat, a: Nat) -> Nat: ...
def weight(s: Nat, q: Nat, a: Nat) -> Real: ...
def closing(s: Nat, a: Nat, b: Nat, q: Nat) -> Real: ...  # The reciprocal of c.
def mass(s: Nat, q: Nat) -> Real: ...
def slot(s: Nat, q: Nat) -> Nat: ...  # The number of the state's K.
def letter(u: Nat) -> Nat: ...  # The number of the M that goes with it.

def zw(a: Nat) -> Real:
    return 1 if a == 1 else 1021 / 1000

assert all(0 < states(s) for s in range(2))
assert all(
    all(0 < after(s, q, a) and after(s, q, a) < states(s) and letter(slot(s, after(s, q, a))) == 2 * s + a
        and 0 < weight(s, q, a) and all(0 < closing(s, a, b, q) for b in range(2)) for a in range(2))
    and 0 < mass(s, q)
    and (real(1) if q == 0 else 0) + sum(mass(s, p) * weight(s, p, a) * zw(a) ** 2 if after(s, p, a) == q else 0
        for a in range(2) for p in range(states(s))) <= mass(s, q)
    for s in range(2) for q in range(states(s)))

@table(4, m, m)
def GM(t: Nat, i: Nat, j: Nat) -> Real:
    return PA(t, j, i) if t < 2 else PA(t - 2, i, j)

@table(factors, m, m)
def GK(u: Nat, i: Nat, k: Nat) -> Real:
    return cell(4, u * m + i, k) if k <= i else 0

@table(factors, m, m)
def GKt(u: Nat, k: Nat, i: Nat) -> Real:
    return GK(u, i, k)

@table(factors, m, m)
def MK(u: Nat, i: Nat, k: Nat) -> Real:
    t = letter(u)
    return sum(GM(t, i, k + j) * GKt(u, k, k + j) for j in range(m - k))

@table(factors, m, m)
def MKKM(u: Nat, i: Nat, j: Nat) -> Real:
    return sum(MK(u, i, k) * MK(u, j, k) for k in range(m)) if j <= i else 0

def origin(s: Nat, i: Nat) -> Real:
    return Palpha(i) if s == 0 else real(1) if i == 0 else 0

def GG(s: Nat, q: Nat, i: Nat, j: Nat) -> Real:
    return origin(s, i) * origin(s, j) if q == 0 else MKKM(slot(s, q), max(i, j), min(i, j))

def slack(s: Nat, q: Nat, i: Nat, j: Nat) -> Real:
    u = slot(s, q)
    return (sum(GK(u, i, k) * GK(u, j, k) for k in range(j + 1))
        - sum(GG(s, p, i, j) / weight(s, p, a) if after(s, p, a) == q else 0 for a in range(2) for p in range(states(s))))

def closedG(s: Nat, a: Nat, b: Nat, i: Nat, j: Nat) -> Real:
    return sum(GG(s, q, i, j) * closing(s, a, b, q) for q in range(states(s)))

def closedMass(s: Nat, a: Nat, b: Nat) -> Real:
    return sum(mass(s, q) / closing(s, a, b, q) for q in range(states(s)))

# The lower triangle of a symmetric matrix, times this, has the same quadratic form.
def twice(i: Nat, j: Nat) -> Real:
    return real(1) if i == j else 2

def frobenius(a: Nat, b: Nat) -> Real:
    @table(m, m)
    def S(i: Nat, j: Nat) -> Real:
        return PS(a, b, i, j)
    @table(m, m)
    def St(j: Nat, i: Nat) -> Real:
        return S(i, j)
    @table(m, m)
    def left(i: Nat, k: Nat) -> Real:
        return closedG(0, a, b, i, k)
    @table(m, m)
    def right(j: Nat, k: Nat) -> Real:
        return twice(j, k) * closedG(1, a, b, j, k) if k <= j else 0
    return sum(sum(left(i, k) * St(j, k) for k in range(m)) * sum(right(j, k) * S(i, k) for k in range(j + 1))
        for i in range(m) for j in range(m))

def edgeForm(b: Nat) -> Real:
    return sum(Ps(b, i) * closedG(1, 1, b, i, j) * Ps(b, j) for i in range(m) for j in range(m))

delta = show(sum(zw(b) * (show(sqrt(closedMass(1, 1, b) * edgeForm(b)))
    + sum(zw(a) * show(sqrt(closedMass(0, a, b) * closedMass(1, a, b) * frobenius(a, b))) for a in range(2)))
    for b in range(2)))

# ---- The multipliers ----

@table(m)
def ell(i: Nat) -> Real:
    return vec(5, i)

@table(nl, m)
def Lamt(j: Nat, i: Nat) -> Real:
    return cell(5, j, i) if i < width(5, j) else 0

@table(m, n)
def Gam(i: Nat, j: Nat) -> Real:
    return cell(6, i, j) if j < width(6, i) else 0

@table(m)
def size(i: Nat) -> Real:
    return sqrt(closedMass(1, 1, 1) * closedG(1, 1, 1, i, i))

def res1(j: Nat) -> Real:
    return Palpha(j) + sum(ell(k) * PBt(a, j, k) for a in range(2) for k in range(m)) - ell(j)

@table(2, m, nl)
def BLam(a: Nat, i: Nat, j: Nat) -> Real:
    return sum(PBt(a, i, k) * Lamt(j, k) for k in range(min(m, width(5, j))))

def resM(i: Nat, j: Nat) -> Real:
    return (Palpha(i) * Falpha(j) + sum(BLam(a, i, k) * FAt(a, j, k) for a in range(2) for k in range(nl))
        - (Lamt(j, i) if j < nl else 0))

@table(2, n, m)
def Nt(b: Nat, j: Nat, i: Nat) -> Real:
    return (Palpha(i) * Fr(b, j) + sum(BLam(a, i, k) * Rt(a, b, j, k) for a in range(2) for k in range(nl))
        + sum(Gam(i, k) * FAt(b, j, k) for k in range(min(n, width(6, i)))))

def resN(i: Nat, j: Nat) -> Real:
    return sum(PBt(b, i, k) * Nt(b, j, k) for b in range(2) for k in range(m)) - Gam(i, j)

total = show(sum(res1(i) if i == 0 else -(size(i) * abs(res1(i))) for i in range(m)))
pairM = show(sum(0 if i == 0 else size(i) * sum(abs(resM(i, j)) * (eps * abs(sigma(j))) for j in range(n)) for i in range(m)))
pairN = show(sum(abs(show(resN(i, 0))) if i == 0 else size(i) * sum(abs(resN(i, j)) for j in range(n)) for i in range(m)))
best = show((pairM + pairN + 45 * delta * eps) / (total - 45 * delta))  # Only for information: err must be above this.

# ---- The matrix inequalities ----

@table(2, n, n)
def Asigma(a: Nat, i: Nat, k: Nat) -> Real:
    return FA(a, i, k) * sigma(k)

@table(2, n, n)
def DL(a: Nat, i: Nat, j: Nat) -> Real:
    return twice(i, j) * ((kappa(a) * sigma(i) ** 2 if i == j else 0)
        - sum(Asigma(a, i, k) * Asigma(a, j, k) for k in range(n))) if j <= i else 0

@table(2, n, n)
def DR(b: Nat, i: Nat, j: Nat) -> Real:
    return twice(i, j) * (2 * (FA(b, 0, i) * FA(b, 0, j)) - sum(FAt(b, i, k) * FAt(b, j, k) for k in range(n))
        - (kappa(b) * (real(1) if i == 0 else -1) if i == j else 0)) if j <= i else 0

room = show(1 - sum(sigma(i) ** 2 * Falpha(i) ** 2 for i in range(n)))

def edgeEntry(b: Nat, i: Nat, j: Nat) -> Real:
    return (eps * room if j < 1 else -2 * Fr(b, j - 1)) if i < 1 else (0 if j < 1 else eps * DR(b, i - 1, j - 1))

def pairEntry(a: Nat, b: Nat, i: Nat, j: Nat) -> Real:
    return ((eps * DL(a, i, j) + (real(1) if i == 0 and j == 0 else 0) if j < n else -2 * Rt(a, b, j - n, i)) if i < n
        else (0 if j < n else eps * DR(b, i - n, j - n)))

assert all(psd(1 + n, lambda i, j: edgeEntry(b, i, j)) for b in range(2))
assert all(psd(n + n, lambda i, j: pairEntry(a, b, i, j)) for a in range(2) for b in range(2))
assert all(psd(m, lambda i, j: twice(i, j) * slack(s, q + 1, i, j) if j <= i else 0)
    for s in range(2) for q in range(states(s) - 1))
assert 0 < err and pairM + pairN + 45 * delta * (eps + err) < err * total
```

The certificate's arrays, by value or by size: byte: 11277435; length: 118899; planes: 13211; firstRow = [0, 908, 1816, 2858, 3900, 12236, 12690, 13211]; rowScale: 13211; colScale: 7 × 521; vecPart: 6 × 4 × 521; after: 2 × 9 × 2; weight: 2 × 9 × 2; closing: 2 × 2 × 2 × 9; mass: 2 × 9; dims = [454, 521, 454, 16, 13211, 9]; states = [9, 9]; letter = [0, 1, 0, 1, 0, 1, 0, 1, 2, 3, 2, 3, 2, 3, 2, 3]; slot = [[0, 0, 1, 2, 3, 4, 5, 6, 7], [0, 8, 9, 10, 11, 12, 13, 14, 15]].

The calls to `show` printed:

```text
[9.364955642562899917891173e-13 +/- 3.38e-38]
[2.396529438538684653335743e-8 +/- 3.19e-34]
[3.450559697185464345196624e-8 +/- 1.47e-33]
[4.212734221655491097905211e-11 +/- 5.36e-36]
[2.631077156617928528888688e-8 +/- 1.89e-33]
[4.746730543485555744282375e-8 +/- 3.67e-33]
[4.100209557975718885259345e-11 +/- 3.25e-36]
[1.346272372685681081272766e-7 +/- 3.65e-32]
[0.9999999115159553145429068 +/- 1.07e-26]
[4.366885406405765197340376e-20 +/- 1.41e-45]
[1.282115068830826839719938e-21 +/- 7.97e-37]
[4.056574064889589650368866e-20 +/- 8.59e-34]
[5.757771459916952509964057e-18 +/- 8.59e-34]
[0.001620785768886354798687604 +/- 3.81e-28]
```

## Proof for the lower bound

Comments that start with `-->` or `/->` are Lean's own output: what is new in the first goal and its hypotheses before the next tactic, apart from very long entries. In them, … is a subterm that hasn't changed since that goal or hypothesis was last shown.

```lean
-- Left out here: 629 repetitive declarations (Word, hd, hd_nil, …, bound).
section


theorem main : Facts → Lower (9.03498331954245062537) :=
  fun h => Front.Cert.lower_of_abs (Front.Hand.bound h) (by norm_num [Numerics.v, Numerics.err])

end
```

## Numerical facts for the upper bound

These assertions were checked in ball arithmetic. The proof assumes them, as the proposition `Facts` about exact real numbers, with their definitions in the namespace `Numerics`. A body of `...` stands for an array in the certificate.

```python
# Left out here: 318 repetitive lines, which define dims, byte, length, planes, firstRow, rowScale, colScale, vecPart, offset, digit, width, cell and more.
```

The certificate's arrays, by value or by size: byte: 11277435; length: 118899; planes: 13211; firstRow = [0, 908, 1816, 2858, 3900, 12236, 12690, 13211]; rowScale: 13211; colScale: 7 × 521; vecPart: 6 × 4 × 521; after: 2 × 9 × 2; weight: 2 × 9 × 2; closing: 2 × 2 × 2 × 9; mass: 2 × 9; dims = [454, 521, 454, 16, 13211, 9]; states = [9, 9]; letter = [0, 1, 0, 1, 0, 1, 0, 1, 2, 3, 2, 3, 2, 3, 2, 3]; slot = [[0, 0, 1, 2, 3, 4, 5, 6, 7], [0, 8, 9, 10, 11, 12, 13, 14, 15]].

The calls to `show` printed:

```text
[9.364955642562899917891173e-13 +/- 3.38e-38]
[2.396529438538684653335743e-8 +/- 3.19e-34]
[3.450559697185464345196624e-8 +/- 1.47e-33]
[4.212734221655491097905211e-11 +/- 5.36e-36]
[2.631077156617928528888688e-8 +/- 1.89e-33]
[4.746730543485555744282375e-8 +/- 3.67e-33]
[4.100209557975718885259345e-11 +/- 3.25e-36]
[1.346272372685681081272766e-7 +/- 3.65e-32]
[0.9999999115159553145429068 +/- 1.07e-26]
[4.366885406405765197340376e-20 +/- 1.41e-45]
[1.282115068830826839719938e-21 +/- 7.97e-37]
[4.056574064889589650368866e-20 +/- 8.59e-34]
[5.757771459916952509964057e-18 +/- 8.59e-34]
[0.001620785768886354798687604 +/- 3.81e-28]
```

## Proof for the upper bound

What is the same as in the lower bound's proof, or nearly so, is left out.

```lean
-- Left out here: 629 repetitive declarations (Word, hd, hd_nil, …, bound).
section


theorem main : Facts → Upper (9.03498331954245064537) :=
  fun h => Front.Cert.upper_of_abs (Front.Hand.bound h) (by norm_num [Numerics.v, Numerics.err])

end
```
